# Energy of the cluster Be₂H₆²⁺: bounds proved in Lean

## Problem

I want rigorous lower and upper bounds on the ground-state energy of the cluster Be₂H₆²⁺, in hartree. It has 12 electrons, whose total spin is free. The Hamiltonian is the nonrelativistic Coulomb one, with fixed point nuclei, and the energy includes their repulsion. The Lean file below gives their positions in bohr.

## Result

The exact value is between -307.465 and 21.299.

## The claim in Lean 4

```lean
import Mathlib

open MeasureTheory

abbrev Space := EuclideanSpace ℝ (Fin 3)

/-- `N` quantum particles: their masses, their potential energy, and a condition on their wave function. -/
structure Particles (N : ℕ) where
  mass : Fin N → ℝ
  potential : (Fin N → Space) → ℝ
  Allowed : ((Fin N → Space) → ℝ) → Prop

def Particles.IsState {N : ℕ} (S : Particles N) (ψ : (Fin N → Space) → ℝ) : Prop :=
  ContDiff ℝ (⊤ : ℕ∞) ψ ∧ HasCompactSupport ψ ∧ S.Allowed ψ ∧ ∫ x, ψ x ^ 2 = 1

noncomputable def kinetic {N : ℕ} (mass : Fin N → ℝ) (ψ : (Fin N → Space) → ℝ)
    (x : Fin N → Space) : ℝ :=
  ∑ i, ∑ k, fderiv ℝ ψ x (Pi.single i (EuclideanSpace.single k 1)) ^ 2 / (2 * mass i)

noncomputable def Particles.energy {N : ℕ} (S : Particles N) (ψ : (Fin N → Space) → ℝ) : ℝ :=
  ∫ x, (kinetic S.mass ψ x + S.potential x * ψ x ^ 2)

noncomputable def Particles.groundEnergy {N : ℕ} (S : Particles N) : ℝ :=
  sInf (S.energy '' {ψ | S.IsState ψ})

/-- The Pauli principle for electrons, of which the first `up` have spin up and the rest spin down. -/
def Pauli {N : ℕ} (up : ℕ) (ψ : (Fin N → Space) → ℝ) : Prop :=
  ∀ i j : Fin N, i ≠ j → (i.val < up ↔ j.val < up) → ∀ x, ψ (x ∘ Equiv.swap i j) = -ψ x

/-- The Coulomb energy of electrons at `x`, among nuclei given as (charge, position). -/
noncomputable def coulomb {N : ℕ} (nuclei : List (ℝ × Space)) (x : Fin N → Space) : ℝ :=
  ∑ i, ((∑ j ∈ Finset.Iio i, 1 / ‖x i - x j‖) - (nuclei.map fun n => n.1 / ‖x i - n.2‖).sum)

/-- The Coulomb repulsion of the nuclei, with each pair counted once. -/
noncomputable def nuclearRepulsion : List (ℝ × Space) → ℝ
  | [] => 0
  | n :: rest => (rest.map fun m => n.1 * m.1 / ‖n.2 - m.2‖).sum + nuclearRepulsion rest

/-- `N` electrons, `up` of them with spin up, among fixed nuclei. -/
noncomputable def molecule (N up : ℕ) (nuclei : List (ℝ × Space)) : Particles N where
  mass _ := 1
  potential x := coulomb nuclei x + nuclearRepulsion nuclei
  Allowed := Pauli up

/-- The same particles, with a further condition on their wave function. -/
def Particles.restrict {N : ℕ} (S : Particles N) (P : ((Fin N → Space) → ℝ) → Prop) : Particles N :=
  { S with Allowed := fun ψ => S.Allowed ψ ∧ P ψ }

/-- The same particles, with `V` added to their potential energy. -/
def Particles.perturb {N : ℕ} (S : Particles N) (V : (Fin N → Space) → ℝ) : Particles N :=
  { S with potential := fun x => S.potential x + V x }

/-- The energy levels, by the min-max principle. They are counted from 0, with multiplicity. -/
noncomputable def Particles.level {N : ℕ} (S : Particles N) (k : ℕ) : ℝ :=
  sInf {E | ∃ ψ : Fin (k + 1) → (Fin N → Space) → ℝ, ∀ c : Fin (k + 1) → ℝ, ∑ a, c a ^ 2 = 1 →
    S.IsState (∑ a, c a • ψ a) ∧ S.energy (∑ a, c a • ψ a) ≤ E}

noncomputable def mean {N : ℕ} (f ψ : (Fin N → Space) → ℝ) : ℝ :=
  ∫ x, f x * ψ x ^ 2

/-- The value of `A` in the ground state, or its least value if there are several: the lower limit of
`A ψ` as the energy of `ψ` tends to the lowest. -/
noncomputable def Particles.groundValue {N : ℕ} (S : Particles N) (A : ((Fin N → Space) → ℝ) → ℝ) : ℝ :=
  sSup {a | ∃ ε > 0, ∀ ψ, S.IsState ψ → S.energy ψ ≤ S.groundEnergy + ε → a ≤ A ψ}

noncomputable def nuclei : List (ℝ × Space) :=
  [(4, !₂[0, 0, 1.865]), (4, !₂[0, 0, -1.864]), (1, !₂[0.015, -2.027, 0.002]),
   (1, !₂[0.052, 0.751, -4.795]), (1, !₂[-0.011, 0.753, 4.792]), (1, !₂[-0.015, 2.027, 0.002]),
   (1, !₂[0.011, -0.753, 4.792]), (1, !₂[-0.052, -0.751, -4.795])]

noncomputable def quantity : ℝ :=
  (molecule 12 6 nuclei).groundEnergy

def Claim (bound : ℝ) : Prop :=
  bound ≤ quantity
```

## Numerical facts

These assertions were checked in ball arithmetic. The proof assumes them, as the proposition `Facts` about exact real numbers, with their definitions in the namespace `Numerics`. A body of `...` stands for an array in the certificate.

```python
def p0(a:Nat)->Real:
 return 0 if a==0 else 0 if a==1 else 0.015 if a==2 else 0.052 if a==3 else -0.011 if a==4 else -0.015 if a==5 else 0.011 if a==6 else -0.052 if a==7 else 0
def p1(a:Nat)->Real:
 return 0 if a==0 else 0 if a==1 else -2.027 if a==2 else 0.751 if a==3 else 0.753 if a==4 else 2.027 if a==5 else -0.753 if a==6 else -0.751 if a==7 else 0
def p2(a:Nat)->Real:
 return 1.865 if a==0 else -1.864 if a==1 else 0.002 if a==2 else -4.795 if a==3 else 4.792 if a==4 else 0.002 if a==5 else 4.792 if a==6 else -4.795 if a==7 else 0
def z(a:Nat)->Real:
 return 4 if a<2 else 1
def d(a:Nat,b:Nat)->Real:
 return 0 if a==b else sqrt((p0(a)-p0(b))**2+(p1(a)-p1(b))**2+(p2(a)-p2(b))**2)
def f(r:Real)->Real:
 return 0.7/(r+0.7)
def g(r:Real)->Real:
 return 1/(r+0.7)+0.35/(r+0.7)**2
assert all(sum(z(b)*f(max(d(a,b)-0.215,0)) for b in range(8))**2/2+sum(z(b)*g(max(d(a,b)-0.215,0)) for b in range(8))<=27.396 for a in range(8))
assert all(sum(z(b)*f(max(d(a,b)/2,0.215)) for b in range(8))**2/2+sum(z(b)*g(max(d(a,b)/2,0.215)) for b in range(8))<=27.396 for a in range(8))
assert sum(z(a)*z(b)/d(a,b) if a<b else 0 for a in range(8) for b in range(8))<=21.297
assert 21.297-0.01<=sum(z(a)*z(b)/d(a,b) if a<b else 0 for a in range(8) for b in range(8))
```

## Proof

Comments that start with `-->` or `/->` are Lean's own output: what is new in the first goal and its hypotheses before the next tactic, apart from very long entries. In them, … is a subterm that hasn't changed since that goal or hypothesis was last shown.

```lean
noncomputable section
open Numerics Filter Topology
abbrev X := Fin 12 → Space
def P (a:Fin 8):Space := !₂[p0 a,p1 a,p2 a]
lemma zp (a):0≤z a := by unfold z;split_ifs <;> norm_num
lemma dd (a b:Fin 8):d a b=‖P a-P b‖ := by
 unfold d;split_ifs with h
 --> h : ↑a = ↑b  ⊢ 0 = ‖P a - P b‖
 · simp [Fin.ext h]
 --> h : ¬↑a = ↑b  ⊢ √((p0 ↑a - p0 ↑b) ^ 2 + (p1 ↑a - p1 ↑b) ^ 2 + (p2 ↑a - p2 ↑b) ^ 2) = ‖P a - P b‖
 · simp [P,EuclideanSpace.norm_eq,Fin.sum_univ_three]
lemma nu:nuclei=List.ofFn fun a:Fin 8=>(z a,P a) := by
 norm_num [nuclei,List.ofFn_succ,P,z,p0,p1,p2]
abbrev NR := nuclearRepulsion nuclei
lemma nr (h:Facts):NR≤21.297 ∧ 21.297-0.01≤NR := by
 have e:NR=∑ a∈Finset.range 8,∑ b∈Finset.range 8,if a<b then z a*z b/d a b else 0 := by
  simp only [Finset.sum_range,dd]
  --> ⊢ NR = ∑ x, ∑ x_1, if ↑x < ↑x_1 then z ↑x * z ↑x_1 / ‖P x - P x_1‖ else 0
  simp [NR,nu,List.ofFn_succ,nuclearRepulsion,Fin.sum_univ_eight,add_assoc]
 rw [e];/-> ⊢ (∑ a ∈ Finset.range 8, ∑ b ∈ Finset.range 8, if a < b then z a * z b / d a b else 0) ≤ 21.297 ∧ 21.297 - 1e-2 ≤ ∑ a ∈ Finset.range 8, ∑ b ∈ Finset.range 8, if a < b then z a * z b / d a b else 0 -/ simpa only [and_true] using h.2.2
def W (r:Fin 8→ℝ):ℝ := (∑ a:Fin 8,z a*f (r a))^2/2+∑ a:Fin 8,z a*g (r a)
lemma wm (r s:Fin 8→ℝ) (p:∀a,0≤r a) (h:∀a,r a≤ s a):W s≤W r := by
 unfold W f g
 --> ⊢ (∑ a, z ↑a * (0.7 / (s a + 0.7))) ^ 2 / 2 + ∑ a, z ↑a * (1 / (s a + 0.7) + 0.35 / (s a + 0.7) ^ 2) ≤ (∑ a, z ↑a * (0.7 / (r a + 0.7))) ^ 2 / 2 + ∑ a, z ↑a * (1 / (r a + 0.7) + 0.35 / (r a + 0.7) ^ 2)
 refine add_le_add (div_le_div_of_nonneg_right (pow_le_pow_left₀ (Finset.sum_nonneg fun a _=>?_) (Finset.sum_le_sum fun a _=>?_) 2) (by norm_num)) (Finset.sum_le_sum fun a _=>?_)
 --> a : Fin 8;  x✝ : a ∈ Finset.univ  ⊢ 0 ≤ z ↑a * (0.7 / (s a + 0.7))
 all_goals
  have:=zp a;have:=p a;have:=h a;have:=(p a).trans (h a)
  first | positivity | gcongr
lemma geo (h:Facts) (y:Space) (s:Fin 8→ℝ) (H:∀a,‖y-P a‖≤ s a):W s≤27.396 := by
 obtain ⟨a,m⟩:=Finite.exists_min fun a=>‖y-P a‖
 --> a : Fin 8;  m : ∀ (x : Fin 8), ‖y - P a‖ ≤ ‖y - P x‖
 have t (b:Fin 8):d a b≤‖y-P a‖+‖y-P b‖ := by
  simpa only [dd,dist_eq_norm] using dist_triangle_left (P a) (P b) y
 by_cases c:‖y-P a‖≤0.215
 --> c : ‖y - P a‖ ≤ 0.215
 · refine (wm (fun b=>max (d a b-0.215) 0) s (fun _=>by positivity) fun b=>max_le (by linarith [t b,H b]) ((norm_nonneg _).trans (H b))).trans ?_
   --> ⊢ (W fun b => max (d ↑a ↑b - 0.215) 0) ≤ 27.396
   simpa [W,Finset.sum_range] using h.1 a (by simp)
 --> c : ¬‖y - P a‖ ≤ 0.215
 · refine (wm (fun b=>max (d a b/2) 0.215) s (fun _=>by positivity) fun b=>by apply max_le <;> linarith [t b,H b,m b]).trans ?_
   --> ⊢ (W fun b => max (d ↑a ↑b / 2) 0.215) ≤ 27.396
   simpa [W,Finset.sum_range] using h.2.1 a (by simp)
def S (e:ℝ) (y:Space) := √(‖y‖^2+e)
def G (s:ℝ):ℝ := 0.7*(s*(s+0.7))⁻¹
def G' (s:ℝ):ℝ := 0.7*(2*s+0.7)/(s*(s+0.7))^2/s
abbrev v (i:Fin 12) (k:Fin 3):X := Pi.single i (EuclideanSpace.single k 1)
def U (e:ℝ) (p:Space) (i:Fin 12) (k:Fin 3) (x:X) := (x i k-p k)*G (S e (x i-p))
lemma uc {e} (h:0<e) (p i k):ContDiff ℝ 1 (U e p i k) := by
 have:ContDiff ℝ 1 fun x:X=>S e (x i-p) := ((ContDiff.norm_sq ℝ (by fun_prop)).add contDiff_const).sqrt fun x=>by positivity
 exact ContDiff.mul (by fun_prop) (contDiff_const.mul ((this.mul (this.add contDiff_const)).inv fun x=>by unfold S;/-> x : X  ⊢ √(‖x i - p‖ ^ 2 + e) * (√(‖x i - p‖ ^ 2 + e) + 0.7) ≠ 0 -/ positivity))
lemma ud {e} (h:0<e) (p i k x):fderiv ℝ (U e p i k) x (v i k)=G (S e (x i-p))-(x i-p) k^2*G' (S e (x i-p)) := by
 have a:=hasFDerivAt_apply (𝕜:=ℝ) i x
 --> a : HasFDerivAt (fun f => f i) (ContinuousLinearMap.proj i) x
 have b:=((a.sub_const p).norm_sq.add_const e).sqrt (by positivity)
 --> b : HasFDerivAt (fun y => √(‖y i - p‖ ^ 2 + e)) ((1 / (2 * √(‖x i - p‖ ^ 2 + e))) • 2 • (innerSL ℝ) (x i - p) ∘SL ContinuousLinearMap.proj i) x
 have c:=((hasDerivAt_inv (x:=S e (x i-p)*(S e (x i-p)+0.7)) (by unfold S;positivity)).comp_hasFDerivAt x (b.mul (b.add_const 0.7))).const_mul 0.7
 have q:HasFDerivAt (U e p i k) _ x:=(((EuclideanSpace.proj (𝕜:=ℝ) k).hasFDerivAt.comp x a).sub_const (p k)).mul c
 rw [q.fderiv];simp [v,G,G',S,EuclideanSpace.inner_single_right];ring
lemma ns (y:Space):∑ k,y k^2=‖y‖^2 := by simp [EuclideanSpace.norm_sq_eq]
lemma sc (r s:ℝ) (p:0≤r) (q:0<s) (h:r≤ s):G s*r≤f s ∧ 2*(r/s^2-g s)≤3*G s-r^2*G' s := by
 unfold G G' f g;constructor
 --> ⊢ 0.7 * (s * (s + 0.7))⁻¹ * r ≤ 0.7 / (s + 0.7)
 · calc _≤0.7*(s*(s+0.7))⁻¹*s := by gcongr
        _=_ := by field_simp
 --> ⊢ 2 * (r / s ^ 2 - (1 / (s + 0.7) + 0.35 / (s + 0.7) ^ 2)) ≤ 3 * (0.7 * (s * (s + 0.7))⁻¹) - r ^ 2 * (0.7 * (2 * s + 0.7) / (s * (s + 0.7)) ^ 2 / s)
 · calc _≤2*(s/s^2-(1/(s+0.7)+0.35/(s+0.7)^2)) := by gcongr
        _=3*(0.7*(s*(s+0.7))⁻¹)-s^2*(0.7*(2*s+0.7)/(s*(s+0.7))^2/s) := by field_simp;/-> ⊢ 2 * ((s + 0.7) ^ 2 - s * (s + 0.7 + 0.35)) = 0.7 * ((s + 0.7) * 3 - (2 * s + 0.7)) -/ ring
        _≤_ := by gcongr
def B (e:ℝ) (y:Space) := ∑ a:Fin 8,z a*(‖y-P a‖/(‖y-P a‖^2+e))
lemma fld (h:Facts) {e} (p:0<e) (i):∃F:Fin 3→X→ℝ,(∀k,ContDiff ℝ 1 (F k))∧∀x,B e (x i)-27.396≤∑ k,(fderiv ℝ (F k) x (v i k)-F k x^2)/2 := by
 refine ⟨fun k x=>∑ a:Fin 8,z a*U e (P a) i k x,fun k=>ContDiff.sum fun a _=>contDiff_const.mul (uc p _ _ _),fun x=>?_⟩
 --> x : X
 --> ⊢ B e (x i) - 27.396 ≤ ∑ k, ((fderiv ℝ ((fun k x => ∑ a, z ↑a * U e (P a) i k x) k) x) (v i k) - (fun k x => ∑ a, z ↑a * U e (P a) i k x) k x ^ 2) / 2
 let s a:=S e (x i-P a)
 have sp a:0<s a := by unfold s S;/-> ⊢ 0 < √(‖x i - P a‖ ^ 2 + e) -/ positivity
 have l a:‖x i-P a‖≤ s a := Real.le_sqrt_of_sq_le (by linarith)
 have c a:=sc _ _ (norm_nonneg _) (sp a) (l a)
 --> c : ∀ (a : Fin 8), G (s a) * ‖x i - P a‖ ≤ f (s a) ∧ 2 * (‖x i - P a‖ / s a ^ 2 - g (s a)) ≤ 3 * G (s a) - ‖x i - P a‖ ^ 2 * G' (s a)
 have A:‖∑ a:Fin 8,z a • G (s a) • (x i-P a)‖≤∑ a:Fin 8,z a*f (s a) := norm_sum_le_of_le _ fun a _=>by
  --> a : Fin 8;  x✝ : a ∈ Finset.univ  ⊢ ‖z ↑a • G (s a) • (x i - P a)‖ ≤ z ↑a * f (s a)
  rw [norm_smul_of_nonneg (zp a),norm_smul_of_nonneg (by have:=sp a;unfold G;/-> this : 0 < s a  ⊢ 0 ≤ 0.7 * (s a * (s a + 0.7))⁻¹ -/ positivity)]
  --> ⊢ z ↑a * (G (s a) * ‖x i - P a‖) ≤ z ↑a * f (s a)
  exact mul_le_mul_of_nonneg_left (c a).1 (zp a)
 have A2:∑ k,(∑ a:Fin 8,z a*U e (P a) i k x)^2≤(∑ a:Fin 8,z a*f (s a))^2 := by
  refine le_trans (le_of_eq ?_) (pow_le_pow_left₀ (norm_nonneg _) A 2)
  --> ⊢ ∑ k, (∑ a, z ↑a * U e (P a) i k x) ^ 2 = ‖∑ a, z ↑a • G (s a) • (x i - P a)‖ ^ 2
  rw [←ns];/-> ⊢ ∑ k, (∑ a, z ↑a * U e (P a) i k x) ^ 2 = ∑ k, (∑ a, z ↑a • G (s a) • (x i - P a)).ofLp k ^ 2 -/ simp [U,s,mul_comm]
 have D k:=(HasFDerivAt.fun_sum (u:=Finset.univ) fun (a:Fin 8) _=>((uc p (P a) i k).differentiable (by simp) x).hasFDerivAt.const_mul (z a)).fderiv
 --> D : ∀ (k : Fin 3), fderiv ℝ (fun y => ∑ i_1, z ↑i_1 * U e (P i_1) i k y) x = ∑ i_1, z ↑i_1 • fderiv ℝ (U e (P i_1) i k) x
 have C:2*(B e (x i)-∑ a:Fin 8,z a*g (s a))≤∑ k,fderiv ℝ (fun x=>∑ a:Fin 8,z a*U e (P a) i k x) x (v i k) := by
  simp only [D,ContinuousLinearMap.sum_apply,ContinuousLinearMap.smul_apply,ud p,smul_eq_mul]
  --> ⊢ … ≤ ∑ x_1, ∑ x_2, z ↑x_2 * (G (S e (x i - P x_2)) - (x i - P x_2).ofLp x_1 ^ 2 * G' (S e (x i - P x_2)))
  rw [Finset.sum_comm,B,←Finset.sum_sub_distrib,Finset.mul_sum]
  --> ⊢ ∑ i_1, 2 * (z ↑i_1 * (‖x i - P i_1‖ / (‖x i - P i_1‖ ^ 2 + e)) - z ↑i_1 * g (s i_1)) ≤ ∑ y, ∑ x_1, z ↑y * (G (S e (x i - P y)) - (x i - P y).ofLp x_1 ^ 2 * G' (S e (x i - P y)))
  refine Finset.sum_le_sum fun a _=>?_
  --> a : Fin 8;  x✝ : a ∈ Finset.univ
  --> ⊢ 2 * (z ↑a * (‖x i - P a‖ / (‖x i - P a‖ ^ 2 + e)) - z ↑a * g (s a)) ≤ ∑ x_1, z ↑a * (G (S e (x i - P a)) - (x i - P a).ofLp x_1 ^ 2 * G' (S e (x i - P a)))
  rw [←Finset.mul_sum,Finset.sum_sub_distrib,←Finset.sum_mul,ns,Fin.sum_univ_three]
  --> ⊢ … ≤ z ↑a * (G (S e (x i - P a)) + G (S e (x i - P a)) + G (S e (x i - P a)) - ‖x i - P a‖ ^ 2 * G' (S e (x i - P a)))
  have:=mul_le_mul_of_nonneg_left (c a).2 (zp a)
  --> this : z ↑a * (2 * (‖x i - P a‖ / s a ^ 2 - g (s a))) ≤ z ↑a * (3 * G (s a) - ‖x i - P a‖ ^ 2 * G' (s a))
  rw [show s a^2=‖x i-P a‖^2+e from Real.sq_sqrt (by positivity)] at this
  --> this : z ↑a * (2 * (‖x i - P a‖ / (‖x i - P a‖ ^ 2 + e) - g (s a))) ≤ …
  unfold s at this;/-> this : z ↑a * (2 * (‖x i - P a‖ / (‖x i - P a‖ ^ 2 + e) - g (S e (x i - P a)))) ≤ z ↑a * (3 * G (S e (x i - P a)) - ‖x i - P a‖ ^ 2 * G' (S e (x i - P a))) -/ linarith
 have:=geo h _ s l
 --> this : W s ≤ 27.396
 unfold W at this
 --> this : (∑ a, z ↑a * f (s a)) ^ 2 / 2 + ∑ a, z ↑a * g (s a) ≤ 27.396
 rw [←Finset.sum_div,Finset.sum_sub_distrib];/-> ⊢ B e (x i) - 27.396 ≤ (∑ x_1, (fderiv ℝ (… x_1) x) (v i x_1) - ∑ x_1, … x_1 x ^ 2) / 2 -/ linarith
abbrev M:=molecule 12 6 nuclei
abbrev K (u:X→ℝ):=kinetic (fun _=>1) u
def A (x:X):=∑ i,∑ a:Fin 8,z a*(1/‖x i-P a‖)
def R (x:X):=∑ i,∑ j∈Finset.Iio i,1/‖x i-x j‖
lemma ap (x):0≤A x := Finset.sum_nonneg fun _ _=>Finset.sum_nonneg fun a _=>mul_nonneg (zp a) (by positivity)
section
variable {u:X→ℝ} (H:M.IsState u)
include H
lemma iw {w:X→ℝ} (c:Continuous w):Integrable fun x=>w x*u x^2 := by
 simp only [sq,←mul_assoc]
 --> ⊢ Integrable (fun x => w x * u x * u x) volume
 exact ((c.mul H.1.continuous).mul H.1.continuous).integrable_of_hasCompactSupport H.2.1.mul_left
lemma id2 (w:X):Integrable fun x=>fderiv ℝ u x w^2/2 := by
 have c:Continuous fun x=>fderiv ℝ u x w:=(H.1.continuous_fderiv (by simp)).clm_apply continuous_const
 simp only [sq]
 --> ⊢ Integrable (fun x => (fderiv ℝ u x) w * (fderiv ℝ u x) w / 2) volume
 exact ((c.mul c).integrable_of_hasCompactSupport (H.2.1.fderiv_apply ℝ w).mul_left).div_const 2
lemma ik:Integrable (K u) := by
 unfold K kinetic;simp only [mul_one]
 --> ⊢ Integrable (fun x => ∑ x_1, ∑ x_2, (fderiv ℝ u x) (Pi.single x_1 (EuclideanSpace.single x_2 1)) ^ 2 / 2) volume
 exact integrable_finset_sum _ fun _ _=>integrable_finset_sum _ fun _ _=>id2 H _
lemma ib {F:X→ℝ} (c:ContDiff ℝ 1 F) (w:X):∃q:X→ℝ,Integrable q∧∫ x,q x=0 ∧∀x,(fderiv ℝ F x w-F x^2)/2*u x^2≤fderiv ℝ u x w^2/(2*1)+q x := by
 have a:ContDiff ℝ 1 u:=H.1.of_le (by simp)
 have b:ContDiff ℝ 1 (F*u*u):=(c.mul a).mul a
 have s:HasCompactSupport (F*u*u):=H.2.1.mul_left
 have I:Integrable fun x=>fderiv ℝ (F*u*u) x w:=((b.continuous_fderiv (by simp)).clm_apply continuous_const).integrable_of_hasCompactSupport (s.fderiv_apply ℝ w)
 refine ⟨_,I.div_const 2,?_,fun x=>?_⟩
 --> ⊢ ∫ (x : X), (fderiv ℝ (F * u * u) x) w / 2 = 0
 · have:=integral_mul_fderiv_eq_neg_fderiv_mul_of_integrable (μ:=volume) (f:=fun _:X=>(1:ℝ)) (g:=F*u*u) (v:=w) (by simp) (by simpa using I) ((b.continuous.integrable_of_hasCompactSupport s).const_mul 1) (by simp) (fun x _=>b.differentiable (by simp) x)
   --> this : ∫ (x : X), 1 * (fderiv ℝ (F * u * u) x) w = -∫ (x : X), (fderiv ℝ (fun x => 1) x) w * (F * u * u) x
   simpa [integral_div] using this
 --> x : X
 --> ⊢ ((fderiv ℝ F x) w - F x ^ 2) / 2 * u x ^ 2 ≤ (fderiv ℝ u x) w ^ 2 / (2 * 1) + (fderiv ℝ (F * u * u) x) w / 2
 · have t:=(a.differentiable (by simp) x).hasFDerivAt
   --> t : HasFDerivAt u (fderiv ℝ u x) x
   rw [(((c.differentiable (by simp) x).hasFDerivAt.mul t).mul t).fderiv]
   --> ⊢ … ≤ (fderiv ℝ u x) w ^ 2 / (2 * 1) + ((F * u) x • fderiv ℝ u x + u x • (F x • fderiv ℝ u x + u x • fderiv ℝ F x)) w / 2
   simp;/-> ⊢ … ≤ (fderiv ℝ u x) w ^ 2 / 2 + (F x * u x * (fderiv ℝ u x) w + (u x * (F x * (fderiv ℝ u x) w) + u x * (u x * (fderiv ℝ F x) w))) / 2 -/ nlinarith [sq_nonneg (fderiv ℝ u x w+F x*u x)]
lemma reg (h:Facts) {e} (p:0<e):Integrable (fun x:X=>(∑ i,B e (x i))*u x^2)∧∫ x:X,(∑ i,B e (x i))*u x^2≤(∫ x,K u x)+12*27.396 := by
 have I:=iw H (w:=fun x=>∑ i,B e (x i)) (by unfold B;/-> ⊢ Continuous fun x => ∑ i, ∑ a, z ↑a * (‖x i - P a‖ / (‖x i - P a‖ ^ 2 + e)) -/ fun_prop (disch:=intros;/-> i✝ : Fin 12;  a✝¹ : i✝ ∈ Finset.univ;  i : Fin 8;  a✝ : i ∈ Finset.univ;  x✝ : X  ⊢ ‖x✝ i✝ - P i‖ ^ 2 + e ≠ 0 -/ positivity))
 --> I : Integrable (fun x => (∑ i, B e (x i)) * u x ^ 2) volume
 choose F c l using fld h p
 --> F : Fin 12 → Fin 3 → X → ℝ;  c : ∀ (i : Fin 12) (k : Fin 3), ContDiff ℝ 1 (F i k)
 --> l : ∀ (i : Fin 12) (x : X), B e (x i) - 27.396 ≤ ∑ k, ((fderiv ℝ (F i k) x) (v i k) - F i k x ^ 2) / 2
 choose q a b m using fun i k=>ib H (c i k) (v i k)
 --> q : Fin 12 → Fin 3 → X → ℝ;  a : ∀ (i : Fin 12) (k : Fin 3), Integrable (q i k) volume
 --> b : ∀ (i : Fin 12) (k : Fin 3), ∫ (x : X), q i k x = 0
 --> m : ∀ (i : Fin 12) (k : Fin 3) (x : X), ((fderiv ℝ (F i k) x) (v i k) - F i k x ^ 2) / 2 * u x ^ 2 ≤ (fderiv ℝ u x) (v i k) ^ 2 / (2 * 1) + q i k x
 have j i:=integrable_finset_sum Finset.univ fun k _=>a i k
 --> j : ∀ (i : Fin 12), Integrable (fun a => ∑ i_1, q i i_1 a) volume
 have J:=integrable_finset_sum Finset.univ fun i _=>j i
 --> J : Integrable (fun a => ∑ i, ∑ i_1, q i i_1 a) volume
 have C:=iw H (w:=fun _=>12*27.396) continuous_const
 --> C : Integrable (fun x => 12 * 27.396 * u x ^ 2) volume
 have t:=integral_mono (I.sub C) ((ik H).add J) fun x=>by
  --> x : X  ⊢ (… - fun x => 12 * 27.396 * u x ^ 2) x ≤ (K u + fun a => ∑ i, ∑ i_1, q i i_1 a) x
  have:=Finset.sum_le_sum (s:=.univ) fun i _=>((mul_le_mul_of_nonneg_right (l i x) (sq_nonneg (u x))).trans_eq (Finset.sum_mul ..)).trans (Finset.sum_le_sum fun k _=>m i k x)
  --> this : ∑ i, (B e (x i) - 27.396) * u x ^ 2 ≤ ∑ i, ∑ i_1, ((fderiv ℝ u x) (v i i_1) ^ 2 / (2 * 1) + q i i_1 x)
  simpa [K,kinetic,Finset.sum_add_distrib,sub_mul,Finset.sum_mul,mul_assoc] using this
 --> t : ∫ (x : X), ((fun x => (∑ i, B e (x i)) * u x ^ 2) - fun x => 12 * 27.396 * u x ^ 2) x ≤ ∫ (x : X), (K u + fun a => ∑ i, ∑ i_1, q i i_1 a) x
 rw [integral_sub' I C,integral_add' (ik H) J,integral_const_mul,H.2.2.2,integral_finset_sum _ fun i _=>j i] at t
 --> t : (∫ (a : X), (∑ i, B e (a i)) * u a ^ 2) - 12 * 27.396 * 1 ≤ (∫ (a : Fin 12 → Space), K u a) + ∑ i, ∫ (a : X), ∑ i_1, q i i_1 a ∂volume
 simp only [fun i=>integral_finset_sum Finset.univ fun k _=>a i k,b,Finset.sum_const_zero] at t
 --> t : (∫ (a : X), (∑ i, B e (a i)) * u a ^ 2) - 12 * 27.396 * 1 ≤ (∫ (a : Fin 12 → Space), K u a) + 0
 exact ⟨I,by linarith⟩
lemma att (h:Facts):Integrable (fun x=>A x*u x^2)∧∫ x,A x*u x^2≤(∫ x,K u x)+12*27.396 := by
 let F (n:ℕ) (x:X):=(∑ i,B (1/(n+1)) (x i))*u x^2
 have r (n:ℕ):=reg H h (e:=1/(n+1)) (by positivity)
 --> r : ∀ (n : ℕ), Integrable (fun x => (∑ i, B (1 / (↑n + 1)) (x i)) * u x ^ 2) volume ∧ ∫ (x : X), (∑ i, B (1 / (↑n + 1)) (x i)) * u x ^ 2 ≤ (∫ (x : Fin 12 → Space), K u x) + 12 * 27.396
 have t0 (r:ℝ):Tendsto (fun n:ℕ=>r/(r^2+1/(n+1))) atTop (𝓝 (1/r)) := by
  by_cases c:r=0
  --> c : r = 0
  · simp [c]
  --> c : ¬r = 0
  rw [show 1/r=r/(r^2+0) by rw [add_zero];/-> ⊢ 1 / r = r / r ^ 2 -/ field_simp]
  --> ⊢ Tendsto (fun n => r / (r ^ 2 + 1 / (↑n + 1))) atTop (𝓝 (r / (r ^ 2 + 0)))
  exact tendsto_const_nhds.div (tendsto_one_div_add_atTop_nhds_zero_nat.const_add _) (by simpa)
 have t x:Tendsto (F · x) atTop (𝓝 (A x*u x^2)):=(tendsto_finset_sum _ fun i _=>tendsto_finset_sum _ fun a _=>(t0 _).const_mul _).mul_const _
 have m:=aestronglyMeasurable_of_tendsto_ae atTop (fun n=>(r n).1.1) (ae_of_all _ t)
 --> m : AEStronglyMeasurable (fun a => A a * u a ^ 2) volume
 have p:0≤ᵐ[volume] fun x=>A x*u x^2:=ae_of_all _ fun x=>mul_nonneg (ap x) (sq_nonneg _)
 have L:∫⁻ x,ENNReal.ofReal (A x*u x^2)≤ENNReal.ofReal ((∫ x,K u x)+12*27.396) := by
  rw [←lintegral_congr fun x=>(ENNReal.tendsto_ofReal (t x)).liminf_eq]
  --> ⊢ ∫⁻ (a : X), liminf (fun a_1 => ENNReal.ofReal (F a_1 a)) atTop ≤ …
  refine (lintegral_liminf_le' fun n=>(r n).1.aemeasurable.ennreal_ofReal).trans (liminf_le_of_frequently_le' (.of_forall fun n=>?_))
  --> n : ℕ  ⊢ ∫⁻ (a : X), ENNReal.ofReal ((∑ i, B (1 / (↑n + 1)) (a i)) * u a ^ 2) ≤ …
  rw [←ofReal_integral_eq_lintegral_ofReal (r n).1 (ae_of_all _ fun x=>mul_nonneg (Finset.sum_nonneg fun _ _=>Finset.sum_nonneg fun a _=>mul_nonneg (zp _) (by positivity)) (sq_nonneg _))]
  --> ⊢ ENNReal.ofReal (∫ (x : X), (∑ i, B (1 / (↑n + 1)) (x i)) * u x ^ 2) ≤ …
  exact ENNReal.ofReal_le_ofReal (r n).2
 refine ⟨⟨m,(hasFiniteIntegral_iff_ofReal p).2 (L.trans_lt ENNReal.ofReal_lt_top)⟩,?_⟩
 --> ⊢ ∫ (x : X), A x * u x ^ 2 ≤ (∫ (x : Fin 12 → Space), K u x) + 12 * 27.396
 rw [integral_eq_lintegral_of_nonneg_ae p m]
 --> ⊢ (∫⁻ (a : X), ENNReal.ofReal (A a * u a ^ 2)).toReal ≤ (∫ (x : Fin 12 → Space), K u x) + 12 * 27.396
 exact ENNReal.toReal_le_of_le_ofReal (by unfold K kinetic;positivity) L
lemma en (h:Facts):M.energy u=0 ∨ M.energy u=(∫ x,K u x)-(∫ x,A x*u x^2)+NR+∫ x,R x*u x^2 := by
 have a:=(att H h).1
 --> a : Integrable (fun x => A x * u x ^ 2) volume
 have b:Integrable fun x=>K u x-A x*u x^2:=(ik H).sub a
 have c:=iw H (w:=fun _=>NR) continuous_const
 --> c : Integrable (fun x => NR * u x ^ 2) volume
 have j:Integrable fun x=>K u x-A x*u x^2+NR*u x^2:=b.add c
 have e:M.energy u=∫ x,K u x-A x*u x^2+NR*u x^2+R x*u x^2 := by
  refine integral_congr_ae (ae_of_all _ fun x=>?_)
  --> x : Fin 12 → Space  ⊢ (fun x => kinetic M.mass u x + M.potential x * u x ^ 2) x = (fun x => …) x
  have:coulomb nuclei x=R x-A x := by
   simp only [coulomb,nu,List.map_ofFn,List.sum_ofFn,Function.comp_def,R,A,Finset.sum_sub_distrib,mul_one_div]
  change K u x+(coulomb nuclei x+NR)*_=_
  --> ⊢ K u x + (coulomb nuclei x + NR) * u x ^ 2 = (fun x => K u x - A x * u x ^ 2 + NR * u x ^ 2 + R x * u x ^ 2) x
  rw [this];/-> ⊢ K u x + (R x - A x + NR) * u x ^ 2 = (fun x => K u x - A x * u x ^ 2 + NR * u x ^ 2 + R x * u x ^ 2) x -/ ring
 rw [e]
 --> ⊢ ∫ (x : Fin 12 → Space), K u x - A x * u x ^ 2 + NR * u x ^ 2 + R x * u x ^ 2 = 0 ∨ ∫ (x : Fin 12 → Space), K u x - A x * u x ^ 2 + NR * u x ^ 2 + R x * u x ^ 2 = …
 by_cases i:Integrable fun x=>R x*u x^2
 --> i : Integrable (fun x => R x * u x ^ 2) volume
 · right;/-> ⊢ ∫ (x : Fin 12 → Space), K u x - A x * u x ^ 2 + NR * u x ^ 2 + R x * u x ^ 2 = ((∫ (x : Fin 12 → Space), K u x) - ∫ (x : X), A x * u x ^ 2) + NR + ∫ (x : X), R x * u x ^ 2 -/ rw [integral_add j i,integral_add b c,integral_sub (ik H) a,integral_const_mul,H.2.2.2,mul_one]
 --> i : ¬Integrable (fun x => R x * u x ^ 2) volume
 · exact .inl (integral_undef fun k=>i ((integrable_add_iff_integrable_right' j).1 k))
lemma lo (h:Facts):-307.465≤M.energy u := by
 have:0≤∫ x,R x*u x^2 := by unfold R;/-> ⊢ 0 ≤ ∫ (x : X), (∑ i, ∑ j < i, 1 / ‖x i - x j‖) * u x ^ 2 -/ positivity
 rcases en H h with e|e <;> linarith [(att H h).2,(nr h).2]
lemma up (h:Facts):∃w,M.IsState w∧M.energy w<21.299 := by
 have c:Continuous fun t:ℝ=>t^2*(∫ x,K u x)+t*∫ x,R x*u x^2 := by fun_prop
 obtain ⟨t,p,l⟩:=((c.tendsto 0).eventually_lt_const (u:=0.001) (by norm_num)).exists_gt
 --> t : ℝ;  p : 0 < t;  l : (t ^ 2 * ∫ (x : Fin 12 → Space), K u x) + t * ∫ (x : X), R x * u x ^ 2 < 1e-3
 let n:=Module.finrank ℝ X
 let a:=√(t^n)
 have s (F:X→ℝ):∫ x,a^2*F (t • x)=∫ x,F x := by
  rw [integral_const_mul,Measure.integral_comp_smul_of_nonneg volume F t (hR:=p.le),Real.sq_sqrt (by positivity)]
  --> ⊢ t ^ n * (t ^ Module.finrank ℝ X)⁻¹ • ∫ (x : X), F x = ∫ (x : X), F x
  exact mul_inv_cancel_left₀ (by positivity) _
 let w (x:X):=a*u (t • x)
 have J:M.IsState w := by
  refine ⟨contDiff_const.mul (H.1.comp (by fun_prop)),(H.2.1.comp_smul p.ne').mul_left,fun i j b c x=>?_,?_⟩
  --> i j : Fin 12;  b : i ≠ j;  c : ↑i < 6 ↔ ↑j < 6;  x : Fin 12 → Space
  --> ⊢ w (x ∘ ⇑(Equiv.swap i j)) = -w x
  · exact (congrArg (a*·) (H.2.2.1 i j b c (t • x))).trans (mul_neg _ _)
  --> ⊢ ∫ (x : Fin 12 → Space), w x ^ 2 = 1
  · simp only [w,mul_pow];/-> ⊢ ∫ (x : Fin 12 → Space), a ^ 2 * u (t • x) ^ 2 = 1 -/ exact (s _).trans H.2.2.2
 have k:∫ x,K w x=t^2*∫ x,K u x := by
  rw [←s (K u),←integral_const_mul];congr 1;funext x
  --> x : Fin 12 → Space  ⊢ K w x = t ^ 2 * (a ^ 2 * K u (t • x))
  have D:HasFDerivAt w _ x:=((H.1.differentiable (by simp) (t • x)).hasFDerivAt.comp x ((hasFDerivAt_id (𝕜:=ℝ) x).const_smul t)).const_mul a
  --> D : HasFDerivAt w (a • fderiv ℝ u (t • x) ∘SL (t • ContinuousLinearMap.id ℝ (Fin 12 → Space))) x
  simp only [K,kinetic,D.fderiv,Finset.mul_sum]
  --> ⊢ ∑ x_1, ∑ x_2, (a • fderiv ℝ u (t • x) ∘SL (t • ContinuousLinearMap.id ℝ (Fin 12 → Space))) (Pi.single x_1 (EuclideanSpace.single x_2 1)) ^ 2 / (2 * 1) = ∑ x_1, ∑ i, t ^ 2 * (a ^ 2 * ((fderiv ℝ u (t • x)) (Pi.single x_1 (EuclideanSpace.single i 1)) ^ 2 / (2 * 1)))
  refine Finset.sum_congr rfl fun _ _=>Finset.sum_congr rfl fun _ _=>?_
  --> x✝³ : Fin 12;  x✝² : x✝³ ∈ Finset.univ;  x✝¹ : Fin 3;  x✝ : x✝¹ ∈ Finset.univ
  --> ⊢ … (Pi.single x✝³ (EuclideanSpace.single x✝¹ 1)) ^ 2 / (2 * 1) = t ^ 2 * (a ^ 2 * ((fderiv ℝ u (t • x)) (Pi.single x✝³ (EuclideanSpace.single x✝¹ 1)) ^ 2 / (2 * 1)))
  simp;/-> ⊢ (a * (t * …)) ^ 2 / 2 = t ^ 2 * (a ^ 2 * ((fderiv ℝ u (t • x)) (Pi.single x✝³ (EuclideanSpace.single x✝¹ 1)) ^ 2 / 2)) -/ ring
 have r:∫ x,R x*w x^2=t*∫ x,R x*u x^2 := by
  rw [←s fun x=>R x*u x^2,←integral_const_mul];congr 1;funext x
  --> x : X  ⊢ R x * w x ^ 2 = t * (a ^ 2 * (R (t • x) * u (t • x) ^ 2))
  have:R (t • x)=t⁻¹*R x := by simp only [R,Pi.smul_apply,←smul_sub,norm_smul_of_nonneg p.le,one_div,mul_inv,Finset.mul_sum]
  rw [this];unfold w;/-> ⊢ R x * (a * u (t • x)) ^ 2 = t * (a ^ 2 * (t⁻¹ * R x * u (t • x) ^ 2)) -/ field_simp
 have:0≤∫ x,A x*w x^2:=integral_nonneg fun x=>mul_nonneg (ap x) (sq_nonneg _)
 refine ⟨w,J,?_⟩
 --> ⊢ M.energy w < 21.299
 rcases en J h with e|e <;> linarith [(nr h).1]
end
lemma raw (n:ℕ):∃u:(Fin n→Space)→ℝ,ContDiff ℝ (⊤:ℕ∞) u∧HasCompactSupport u∧Pauli 6 u∧∃y,u y≠0 := by
 let y:Fin n→Space:=fun i=>!₂[(i:ℕ),0,0]
 let b:ContDiffBump (0:Space):=⟨‖y‖+1,‖y‖+2,by positivity,by linarith⟩
 refine ⟨fun x=>(Matrix.vandermonde fun i=>x i 0).det*∏ i,b (x i),?_,?_,?_,y,?_⟩
 --> ⊢ ContDiff ℝ ↑⊤ fun x => (Matrix.vandermonde fun i => (x i).ofLp 0).det * ∏ i, ↑b (x i)
 · simp only [Matrix.det_vandermonde]
   --> ⊢ ContDiff ℝ ↑⊤ fun x => (∏ i, ∏ j > i, ((x j).ofLp 0 - (x i).ofLp 0)) * ∏ i, ↑b (x i)
   exact (contDiff_prod fun i _=>contDiff_prod fun j _=>by fun_prop).mul (contDiff_prod fun i _=>b.contDiff.comp (by fun_prop))
 --> ⊢ HasCompactSupport fun x => (Matrix.vandermonde fun i => (x i).ofLp 0).det * ∏ i, ↑b (x i)
 · refine HasCompactSupport.intro (isCompact_univ_pi fun _=>b.hasCompactSupport) fun x h=>?_
   --> x : Fin n → Space;  h : x ∉ Set.univ.pi fun x => tsupport ↑b
   --> ⊢ (Matrix.vandermonde fun i => (x i).ofLp 0).det * ∏ i, ↑b (x i) = 0
   obtain ⟨i,h⟩:=not_forall.1 (mt Set.mem_univ_pi.2 h)
   --> i : Fin n;  h : x i ∉ tsupport ↑b
   exact mul_eq_zero_of_right _ (Finset.prod_eq_zero (Finset.mem_univ i) (image_eq_zero_of_notMem_tsupport h))
 --> ⊢ Pauli 6 fun x => (Matrix.vandermonde fun i => (x i).ofLp 0).det * ∏ i, ↑b (x i)
 · intro i j h _ x
   --> i j : Fin n;  h : i ≠ j;  a✝ : ↑i < 6 ↔ ↑j < 6;  x : Fin n → Space
   --> ⊢ (fun x => …) (x ∘ ⇑(Equiv.swap i j)) = -(fun x => (Matrix.vandermonde fun i => (x i).ofLp 0).det * ∏ i, ↑b (x i)) x
   change ((Matrix.vandermonde fun i=>x i 0).submatrix (Equiv.swap i j) id).det*(∏ k,b (x (Equiv.swap i j k)))=_
   --> ⊢ (….submatrix (⇑(Equiv.swap i j)) id).det * ∏ k, ↑b (x ((Equiv.swap i j) k)) = …
   rw [Matrix.det_permute,Equiv.prod_comp _ fun k=>b (x k)];/-> ⊢ ↑↑(Equiv.Perm.sign (Equiv.swap i j)) * … * ∏ i, ↑b (x i) = -(fun x => (Matrix.vandermonde fun i => (x i).ofLp 0).det * ∏ i, ↑b (x i)) x -/ simp [h]
 --> ⊢ (fun x => (Matrix.vandermonde fun i => (x i).ofLp 0).det * ∏ i, ↑b (x i)) y ≠ 0
 · refine mul_ne_zero (Matrix.det_vandermonde_ne_zero_iff.2 fun i j h=>by simpa [y,Fin.ext_iff] using h) (Finset.prod_ne_zero_iff.2 fun i _=>?_)
   --> i : Fin n;  x✝ : i ∈ Finset.univ  ⊢ ↑b (y i) ≠ 0
   rw [b.one_of_mem_closedBall (mem_closedBall_zero_iff.2 ((norm_le_pi_norm y i).trans (by simp [b])))];/-> ⊢ 1 ≠ 0 -/ simp
lemma ex:∃u,M.IsState u := by
 obtain ⟨u,c,s,p,y,h⟩:=raw 12
 --> u : (Fin 12 → Space) → ℝ;  c : ContDiff ℝ (↑⊤) u;  s : HasCompactSupport u;  p : Pauli 6 u
 --> y : Fin 12 → Space;  h : u y ≠ 0
 have I:0<∫ x,u x^2 := by
  simp only [sq]
  --> ⊢ 0 < ∫ (x : Fin 12 → Space), u x * u x
  exact (c.continuous.mul c.continuous).integral_pos_of_hasCompactSupport_nonneg_nonzero s.mul_left (fun x=>mul_self_nonneg _) (mul_ne_zero h h)
 refine ⟨fun x=>(√(∫ x,u x^2))⁻¹*u x,contDiff_const.mul c,s.mul_left,fun i j a b x=>by simp only [p i j a b x,mul_neg],?_⟩
 --> ⊢ ∫ (x : Fin 12 → Space), (fun x => (√(∫ (x : Fin 12 → Space), u x ^ 2))⁻¹ * u x) x ^ 2 = 1
 simp only [mul_pow,integral_const_mul,inv_pow,Real.sq_sqrt I.le,inv_mul_cancel₀ I.ne']
theorem main : Facts → Claim (-307.465) ∧ ¬Claim (21.299) := by
 intro h
 --> h : Facts
 obtain ⟨u,H⟩:=ex
 --> u : (Fin 12 → Space) → ℝ;  H : M.IsState u
 obtain ⟨w,J,l⟩:=up H h
 --> w : (Fin 12 → Space) → ℝ;  J : M.IsState w;  l : M.energy w < 21.299
 have b:∀e∈M.energy '' {u|M.IsState u},-307.465≤e := by rintro _ ⟨u,H,rfl⟩;/-> H✝ : M.IsState u✝;  H : u ∈ {u | M.IsState u}  ⊢ -307.465 ≤ M.energy u -/ exact lo H h
 exact ⟨le_csInf ⟨_,u,H,rfl⟩ b,not_le.2 ((csInf_le ⟨_,b⟩ ⟨w,J,rfl⟩).trans_lt l)⟩
end
```
